# Unrestricted Hartree-Fock energy of AlLiH₂: bounds proved in Lean

## Problem

I want rigorous lower and upper bounds on the unrestricted Hartree-Fock energy of the molecule AlLiH₂ (SMILES [Li][AlH2]), in hartree. I mean the global infimum over 9 spin-up and 9 spin-down real orbitals, orthonormal within each spin, with no spatial symmetry imposed. The model is nonrelativistic, with no basis set. The nuclei are fixed points, and the energy includes their repulsion. The Lean file below gives their positions in bohr.

## Result

The exact value is between -1608.05 and 17.4.

## The claim in Lean 4

```lean
import Mathlib

open MeasureTheory

abbrev Space := EuclideanSpace ℝ (Fin 3)

/-- `N` quantum particles: their masses, their potential energy, and a condition on their wave function. -/
structure Particles (N : ℕ) where
  mass : Fin N → ℝ
  potential : (Fin N → Space) → ℝ
  Allowed : ((Fin N → Space) → ℝ) → Prop

def Particles.IsState {N : ℕ} (S : Particles N) (ψ : (Fin N → Space) → ℝ) : Prop :=
  ContDiff ℝ (⊤ : ℕ∞) ψ ∧ HasCompactSupport ψ ∧ S.Allowed ψ ∧ ∫ x, ψ x ^ 2 = 1

noncomputable def kinetic {N : ℕ} (mass : Fin N → ℝ) (ψ : (Fin N → Space) → ℝ)
    (x : Fin N → Space) : ℝ :=
  ∑ i, ∑ k, fderiv ℝ ψ x (Pi.single i (EuclideanSpace.single k 1)) ^ 2 / (2 * mass i)

noncomputable def Particles.energy {N : ℕ} (S : Particles N) (ψ : (Fin N → Space) → ℝ) : ℝ :=
  ∫ x, (kinetic S.mass ψ x + S.potential x * ψ x ^ 2)

noncomputable def Particles.groundEnergy {N : ℕ} (S : Particles N) : ℝ :=
  sInf (S.energy '' {ψ | S.IsState ψ})

/-- The Pauli principle for electrons, of which the first `up` have spin up and the rest spin down. -/
def Pauli {N : ℕ} (up : ℕ) (ψ : (Fin N → Space) → ℝ) : Prop :=
  ∀ i j : Fin N, i ≠ j → (i.val < up ↔ j.val < up) → ∀ x, ψ (x ∘ Equiv.swap i j) = -ψ x

/-- The Coulomb energy of electrons at `x`, among nuclei given as (charge, position). -/
noncomputable def coulomb {N : ℕ} (nuclei : List (ℝ × Space)) (x : Fin N → Space) : ℝ :=
  ∑ i, ((∑ j ∈ Finset.Iio i, 1 / ‖x i - x j‖) - (nuclei.map fun n => n.1 / ‖x i - n.2‖).sum)

/-- The Coulomb repulsion of the nuclei, with each pair counted once. -/
noncomputable def nuclearRepulsion : List (ℝ × Space) → ℝ
  | [] => 0
  | n :: rest => (rest.map fun m => n.1 * m.1 / ‖n.2 - m.2‖).sum + nuclearRepulsion rest

/-- `N` electrons, `up` of them with spin up, among fixed nuclei. -/
noncomputable def molecule (N up : ℕ) (nuclei : List (ℝ × Space)) : Particles N where
  mass _ := 1
  potential x := coulomb nuclei x + nuclearRepulsion nuclei
  Allowed := Pauli up

/-- The same particles, with a further condition on their wave function. -/
def Particles.restrict {N : ℕ} (S : Particles N) (P : ((Fin N → Space) → ℝ) → Prop) : Particles N :=
  { S with Allowed := fun ψ => S.Allowed ψ ∧ P ψ }

/-- The same particles, with `V` added to their potential energy. -/
def Particles.perturb {N : ℕ} (S : Particles N) (V : (Fin N → Space) → ℝ) : Particles N :=
  { S with potential := fun x => S.potential x + V x }

/-- The energy levels, by the min-max principle. They are counted from 0, with multiplicity. -/
noncomputable def Particles.level {N : ℕ} (S : Particles N) (k : ℕ) : ℝ :=
  sInf {E | ∃ ψ : Fin (k + 1) → (Fin N → Space) → ℝ, ∀ c : Fin (k + 1) → ℝ, ∑ a, c a ^ 2 = 1 →
    S.IsState (∑ a, c a • ψ a) ∧ S.energy (∑ a, c a • ψ a) ≤ E}

noncomputable def mean {N : ℕ} (f ψ : (Fin N → Space) → ℝ) : ℝ :=
  ∫ x, f x * ψ x ^ 2

/-- The value of `A` in the ground state, or its least value if there are several: the lower limit of
`A ψ` as the energy of `ψ` tends to the lowest. -/
noncomputable def Particles.groundValue {N : ℕ} (S : Particles N) (A : ((Fin N → Space) → ℝ) → ℝ) : ℝ :=
  sSup {a | ∃ ε > 0, ∀ ψ, S.IsState ψ → S.energy ψ ≤ S.groundEnergy + ε → a ≤ A ψ}

noncomputable def gradientEnergy (φ : Space → ℝ) : ℝ :=
  ∫ r, ∑ k, fderiv ℝ φ r (EuclideanSpace.single k 1) ^ 2 / 2

noncomputable def selfRepulsion (ρ : Space → ℝ) : ℝ :=
  (∫ r, ∫ r', ρ r * ρ r' / ‖r - r'‖) / 2

/-- The classical Coulomb energy of the nuclei and of electrons with the density `ρ`. -/
noncomputable def electrostatic (nuclei : List (ℝ × Space)) (ρ : Space → ℝ) : ℝ :=
  nuclearRepulsion nuclei + selfRepulsion ρ - ∫ r, (nuclei.map fun n => n.1 / ‖r - n.2‖).sum * ρ r

def AreOrbitals {n : ℕ} (φ : Fin n → Space → ℝ) : Prop :=
  (∀ i, ContDiff ℝ (⊤ : ℕ∞) (φ i) ∧ HasCompactSupport (φ i)) ∧
    ∀ i j, ∫ r, φ i r * φ j r = if i = j then 1 else 0

/-- The kinetic and exchange energy of the electrons of one spin. -/
noncomputable def oneSpin {n : ℕ} (φ : Fin n → Space → ℝ) : ℝ :=
  (∑ i, gradientEnergy (φ i)) - ∑ i, ∑ j, selfRepulsion (φ i * φ j)

/-- The energy of the Slater determinant with the spin-up orbitals `α` and the spin-down orbitals `β`. -/
noncomputable def hartreeFock {n m : ℕ} (nuclei : List (ℝ × Space)) (α : Fin n → Space → ℝ)
    (β : Fin m → Space → ℝ) : ℝ :=
  oneSpin α + oneSpin β + electrostatic nuclei fun r => (∑ i, α i r ^ 2) + ∑ i, β i r ^ 2

noncomputable def nuclei : List (ℝ × Space) :=
  [(3, !₂[0, 0, 4.341]), (13, !₂[0, 0, -0.628]), (1, !₂[0, 2.474, -2.432]),
   (1, !₂[0, -2.474, -2.432])]

noncomputable def quantity : ℝ :=
  sInf {E | ∃ (α : Fin 9 → Space → ℝ) (β : Fin 9 → Space → ℝ),
    AreOrbitals α ∧ AreOrbitals β ∧ E = hartreeFock nuclei α β}

def Claim (bound : ℝ) : Prop :=
  bound ≤ quantity
```

No numerical facts are assumed, so `Facts` below is just `True`.

## Proof

Comments that start with `-->` or `/->` are Lean's own output: what is new in the first goal and its hypotheses before the next tactic, apart from very long entries. In them, … is a subterm that hasn't changed since that goal or hypothesis was last shown.

```lean
noncomputable section
open Finset Filter Topology
abbrev ee (k:Fin 3):Space := EuclideanSpace.single k 1
structure CC (f:Space→ℝ):Prop where
 c:Continuous f
 s:HasCompactSupport f
variable {f g:Space→ℝ}
lemma CC.i (h:CC f):Integrable f := h.c.integrable_of_hasCompactSupport h.s
lemma CC.m (h:CC f) (k:Continuous g):CC fun x=>g x*f x := ⟨k.mul h.c,h.s.mul_left⟩
lemma CC.q (h:CC f):CC fun x=>f x^2 := by simpa only [sq] using h.m h.c
lemma CC.a (h:CC f) (k:CC g):CC fun x=>f x+g x := ⟨h.c.add k.c,h.s.add k.s⟩
lemma cs {ι} (s:Finset ι) {f:ι→Space→ℝ} (h:∀i,CC (f i)):CC fun x=>∑i∈s,f i x := by
 classical
 induction s using Finset.induction with
 --> ⊢ CC fun x => ∑ i ∈ ∅, f i x
 | empty => exact ⟨continuous_const (y:=0),HasCompactSupport.zero⟩
 --> a : ι;  n : a ∉ s;  k : CC fun x => ∑ i ∈ s, f i x  ⊢ CC fun x => ∑ i ∈ insert a s, f i x
 | insert a s n k => simpa only [sum_insert n] using (h a).a k
lemma li:LocallyIntegrable (fun x:Space=>‖x‖⁻¹) := by
 apply locallyIntegrable_of_norm_le_rpow (C:=1) (α:=1)
 · simp
 · simp [Real.rpow_neg_one]
 · exact measurable_norm.inv.aestronglyMeasurable
 · simp
def P (f:Space→ℝ) (c:Space) := ∫x,f x*‖c-x‖⁻¹
lemma CC.v (h:CC f) (c:Space):Integrable fun x=>f x*‖c-x‖⁻¹ :=
 h.s.convolutionExists_left (ContinuousLinearMap.mul ℝ ℝ) h.c li c
lemma CC.p (h:CC f):Integrable fun x=>P f x*f x :=
 (h.m (h.s.continuous_convolution_left (ContinuousLinearMap.mul ℝ ℝ) h.c li)).i
lemma sr (f):selfRepulsion f=(∫x,P f x*f x)/2 := by
 simp only [selfRepulsion,P,←integral_mul_const]
 --> ⊢ (∫ (r : Space) (r' : Space), f r * f r' / ‖r - r'‖) / 2 = (∫ (x : Space) (a : Space), f a * ‖x - a‖⁻¹ * f x) / 2
 congr 2;ext x;congr 1;ext y;/-> x y : Space  ⊢ f x * f y / ‖x - y‖ = f y * ‖x - y‖⁻¹ * f x -/ ring
structure O (f:Space→ℝ):Prop where
 c:CC f
 d:ContDiff ℝ 1 f
 n:∫x,f x^2=1
lemma orb {a:Fin 9→Space→ℝ} (h:AreOrbitals a) (i):O (a i) :=
 ⟨⟨(h.1 i).1.continuous,(h.1 i).2⟩,(h.1 i).1.of_le (by simp),by simpa [sq] using h.2 i i⟩
lemma dc (h:CC f) (d:ContDiff ℝ 1 f) (v):CC fun x=>fderiv ℝ f x v :=
 ⟨(d.continuous_fderiv (by simp)).clm_apply continuous_const,h.s.fderiv_apply ℝ v⟩
lemma dz (h:CC f) (d:ContDiff ℝ 1 f) (v):∫x,fderiv ℝ f x v=0 := by
 have H:∫x,(1:ℝ)*fderiv ℝ f x v= -∫x,fderiv ℝ (fun _:Space=>(1:ℝ)) x v*f x := by
  have := d.differentiable (by simp)
  --> this : Differentiable ℝ f
  apply integral_mul_fderiv_eq_neg_fderiv_mul_of_integrable
  --> ⊢ Integrable (fun x => (fderiv ℝ (fun x => 1) x) v * f x) volume
  · simp
  --> ⊢ Integrable (fun x => 1 * (fderiv ℝ f x) v) volume
  · simpa using (dc h d v).i
  --> ⊢ Integrable (fun x => 1 * f x) volume
  · simpa using h.i
  --> ⊢ ∀ x ∈ tsupport f, DifferentiableAt ℝ (fun x => 1) x
  all_goals intros;fun_prop
 --> H : ∫ (x : Space), 1 * (fderiv ℝ f x) v = -∫ (x : Space), (fderiv ℝ (fun x => 1) x) v * f x
 simpa using H
lemma core (h:O f) (F:Fin 3→Space→ℝ) (d:∀k,ContDiff ℝ 1 (F k)) (c:Continuous g) (C:ℝ)
 (H:∀x,2*g x+∑k,F k x^2 ≤ 2*C+∑k,fderiv ℝ (F k) x (ee k)):
 ∫x,g x*f x^2 ≤ gradientEnergy f+C := by
 have a k:=(h.c.m h.c.c).m (d k).continuous
 --> a : ∀ (k : Fin 3), CC fun x => F k x * (f x * f x)
 have b k:=(d k).mul (h.d.mul h.d)
 --> b : ∀ (k : Fin 3), ContDiff ℝ 1 fun x => F k x * (f x * f x)
 have e k:=dc (a k) (b k) (ee k)
 --> e : ∀ (k : Fin 3), CC fun x => (fderiv ℝ (fun x => F k x * (f x * f x)) x) (ee k)
 have t:CC fun x=>∑k,fderiv ℝ f x (ee k)^2/2 := cs _ fun k=>by
  --> k : Fin 3  ⊢ CC fun x => (fderiv ℝ f x) (ee k) ^ 2 / 2
  simpa only [div_eq_inv_mul] using (dc h.c h.d (ee k)).q.m (continuous_const (y:=2⁻¹))
 have u:=h.c.q.m (continuous_const (y:=C))
 --> u : CC fun x => C * f x ^ 2
 have w:=(cs univ e).m (continuous_const (y:=1/2))
 --> w : CC fun x => 1 / 2 * ∑ i, (fderiv ℝ (fun x => F i x * (f x * f x)) x) (ee i)
 refine (integral_mono (h.c.q.m c).i ((t.a u).a w).i fun x=>?_).trans ?_
 --> x : Space
 --> ⊢ g x * f x ^ 2 ≤ ∑ k, (fderiv ℝ f x) (ee k) ^ 2 / 2 + C * f x ^ 2 + 1 / 2 * ∑ i, (fderiv ℝ (fun x => F i x * (f x * f x)) x) (ee i)
 · have p:=(h.d.differentiable (by simp) x).hasFDerivAt
   --> p : HasFDerivAt f (fderiv ℝ f x) x
   have q k:=(((d k).differentiable (by simp) x).hasFDerivAt.fun_mul (p.fun_mul p)).fderiv
   --> q : ∀ (k : Fin 3), fderiv ℝ (fun i => F k i * (f i * f i)) x = F k x • (f x • fderiv ℝ f x + f x • fderiv ℝ f x) + (f x * f x) • fderiv ℝ (F k) x
   have r:=mul_le_mul_of_nonneg_right (H x) (sq_nonneg (f x))
   --> r : (2 * g x + ∑ k, F k x ^ 2) * f x ^ 2 ≤ (2 * C + ∑ k, (fderiv ℝ (F k) x) (ee k)) * f x ^ 2
   have s k:=sq_nonneg (fderiv ℝ f x (ee k)+F k x*f x)
   --> s : ∀ (k : Fin 3), 0 ≤ ((fderiv ℝ f x) (ee k) + F k x * f x) ^ 2
   simp only [q,Fin.sum_univ_three,ContinuousLinearMap.add_apply,ContinuousLinearMap.smul_apply,smul_eq_mul] at r ⊢
   --> r : (2 * g x + (F 0 x ^ 2 + F 1 x ^ 2 + F 2 x ^ 2)) * f x ^ 2 ≤ (2 * C + ((fderiv ℝ (F 0) x) (ee 0) + (fderiv ℝ (F 1) x) (ee 1) + (fderiv ℝ (F 2) x) (ee 2))) * f x ^ 2
   --> ⊢ (long)
   linarith [s 0,s 1,s 2]
 --> ⊢ ∫ (x : Space), ∑ k, (fderiv ℝ f x) (ee k) ^ 2 / 2 + C * f x ^ 2 + 1 / 2 * ∑ i, (fderiv ℝ (fun x => F i x * (f x * f x)) x) (ee i) ≤ gradientEnergy f + C
 · rw [integral_add (t.a u).i w.i,integral_add t.i u.i,integral_const_mul,integral_const_mul,integral_finset_sum _ fun k _=>(e k).i,h.n]
   --> ⊢ (∫ (a : Space), ∑ k, (fderiv ℝ f a) (ee k) ^ 2 / 2) + C * 1 + 1 / 2 * ∑ i, ∫ (a : Space), (fderiv ℝ (fun x => F i x * (f x * f x)) a) (ee i) ≤ gradientEnergy f + C
   simp only [fun k=>dz (a k) (b k) (ee k)]
   --> ⊢ (∫ (a : Space), ∑ k, (fderiv ℝ f a) (ee k) ^ 2 / 2) + C * 1 + 1 / 2 * ∑ x, 0 ≤ gradientEnergy f + C
   simp [gradientEnergy]

def U (b s:ℝ):=(1+b*s)⁻¹
def S (e:ℝ) (c x:Space):=√(‖x-c‖^2+e)
lemma sl {e:ℝ} (h:0<e) (c x):‖x-c‖ ≤ S e c x := Real.le_sqrt_of_sq_le (by linarith)
lemma sp {e:ℝ} (h:0<e) (c x):0<S e c x := by unfold S;positivity
lemma sd {e:ℝ} (h:0<e) (c):ContDiff ℝ 1 (S e c) :=
 (((contDiff_id.sub contDiff_const).norm_sq ℝ).add contDiff_const).sqrt fun x=>by positivity
lemma fld {e b:ℝ} (h:0<e) (hb:0 ≤ b) (c:Space):∃F:Space→Space,(∀k,ContDiff ℝ 1 fun x=>F x k)∧
 (∀x,‖F x‖ ≤ U b (S e c x))∧∀x,2*((S e c x)⁻¹-b*(U b (S e c x)+U b (S e c x)^2/2)) ≤ ∑k,fderiv ℝ (fun x=>F x k) x (ee k) := by
 have d:=sd h c
 --> d : ContDiff ℝ 1 (S e c)
 refine ⟨fun x=>(S e c x*(1+b*S e c x))⁻¹•(x-c),fun k=>?_,fun x=>?_,fun x=>?_⟩
 --> k : Fin 3  ⊢ ContDiff ℝ 1 fun x => ((fun x => (S e c x * (1 + b * S e c x))⁻¹ • (x - c)) x).ofLp k
 · change ContDiff ℝ 1 fun x:Space=>(S e c x*(1+b*S e c x))⁻¹*(x k-c k)
   exact ContDiff.mul (ContDiff.inv (by fun_prop) fun x=>by have:=sp h c x;positivity) (by fun_prop)
 --> x : Space  ⊢ ‖(fun x => (S e c x * (1 + b * S e c x))⁻¹ • (x - c)) x‖ ≤ U b (S e c x)
 · have p:=sp h c x
   --> p : 0 < S e c x
   rw [norm_smul,Real.norm_of_nonneg (by positivity)]
   --> ⊢ (S e c x * (1 + b * S e c x))⁻¹ * ‖x - c‖ ≤ U b (S e c x)
   refine (mul_le_mul_of_nonneg_left (sl h c x) (by positivity)).trans (le_of_eq ?_)
   --> ⊢ (S e c x * (1 + b * S e c x))⁻¹ * S e c x = U b (S e c x)
   unfold U;/-> ⊢ (S e c x * (1 + b * S e c x))⁻¹ * S e c x = (1 + b * S e c x)⁻¹ -/ field_simp
 --> x : Space
 --> ⊢ … ≤ ∑ k, (fderiv ℝ (fun x => ((fun x => (S e c x * (1 + b * S e c x))⁻¹ • (x - c)) x).ofLp k) x) (ee k)
 have p:=sp h c x
 --> p : 0 < S e c x
 have a:HasFDerivAt (S e c) ((1/(2*S e c x))•_) x := (((hasFDerivAt_id x).sub_const c).norm_sq.add_const e).sqrt (by positivity)
 --> a : HasFDerivAt (S e c) ((1 / (2 * S e c x)) • 2 • (innerSL ℝ) (id x - c) ∘SL ContinuousLinearMap.id ℝ Space) x
 have a2:=(hasDerivAt_inv (x:=S e c x*(1+b*S e c x)) (by positivity)).comp_hasFDerivAt x (a.fun_mul ((a.const_mul b).const_add 1))
 --> a2 : HasFDerivAt ((fun y => y⁻¹) ∘ fun i => S e c i * (1 + b * S e c i)) (-((S e c x * (1 + b * S e c x)) ^ 2)⁻¹ • (S e c x • b • (1 / (2 * S e c x)) • 2 • (innerSL ℝ) (id x - c) ∘SL ContinuousLinearMap.id ℝ Space + (1 + b * S e c x) • (1 / (2 * S e c x)) • 2 • (innerSL ℝ) (id x - c) ∘SL ContinuousLinearMap.id ℝ Space)) x
 have q k:fderiv ℝ (fun x=>((S e c x*(1+b*S e c x))⁻¹•(x-c)) k) x (ee k)=(S e c x*(1+b*S e c x))⁻¹-(1+2*b*S e c x)/(S e c x^3*(1+b*S e c x)^2)*(x-c) k^2 := by
  refine (congrArg (fun L:Space→L[ℝ]ℝ=>L (ee k)) (a2.fun_mul ((EuclideanSpace.proj k:Space→L[ℝ]ℝ).hasFDerivAt.sub_const (c k))).fderiv).trans ?_
  --> ⊢ (((fun y => y⁻¹) ∘ fun i => S e c i * (1 + b * S e c i)) x • EuclideanSpace.proj k + ((EuclideanSpace.proj k) x - c.ofLp k) • -((S e c x * (1 + b * S e c x)) ^ 2)⁻¹ • (S e c x • b • (1 / (2 * S e c x)) • 2 • (innerSL ℝ) (id x - c) ∘SL ContinuousLinearMap.id ℝ Space + (1 + b * S e c x) • (1 / (2 * S e c x)) • 2 • (innerSL ℝ) (id x - c) ∘SL ContinuousLinearMap.id ℝ Space)) (ee k) = …
  simp [ee,EuclideanSpace.inner_single_right]
  --> ⊢ (1 + b * S e c x)⁻¹ * (S e c x)⁻¹ + (-((x.ofLp k - c.ofLp k) * (… * (S e c x * (b * ((S e c x)⁻¹ * 2⁻¹ * (2 * (x.ofLp k - c.ofLp k))))))) + -((x.ofLp k - c.ofLp k) * (((S e c x * (1 + b * S e c x)) ^ 2)⁻¹ * ((1 + b * S e c x) * ((S e c x)⁻¹ * 2⁻¹ * (2 * (x.ofLp k - c.ofLp k))))))) = (1 + b * S e c x)⁻¹ * (S e c x)⁻¹ - … * (x.ofLp k - c.ofLp k) ^ 2
  field_simp
  --> ⊢ S e c x ^ 2 * (1 + b * S e c x) + (x.ofLp k - c.ofLp k) ^ 2 * (-(b * S e c x) + -(1 + b * S e c x)) = S e c x ^ 2 * (1 + b * S e c x) - (x.ofLp k - c.ofLp k) ^ 2 * (1 + b * S e c x * 2)
  ring
 simp only [q]
 --> ⊢ … ≤ ∑ x_1, ((S e c x * (1 + b * S e c x))⁻¹ - (1 + 2 * b * S e c x) / (S e c x ^ 3 * (1 + b * S e c x) ^ 2) * (x - c).ofLp x_1 ^ 2)
 rw [sum_sub_distrib,←mul_sum,←EuclideanSpace.real_norm_sq_eq]
 --> ⊢ … ≤ ∑ x_1, (S e c x * (1 + b * S e c x))⁻¹ - … * ‖x - c‖ ^ 2
 grw [sl h c x]
 --> ⊢ … ≤ … - … * S e c x ^ 2
 apply le_of_eq
 --> ⊢ 2 * ((S e c x)⁻¹ - b * (U b (S e c x) + U b (S e c x) ^ 2 / 2)) = ∑ x_1, (S e c x * (1 + b * S e c x))⁻¹ - (1 + 2 * b * S e c x) / (S e c x ^ 3 * (1 + b * S e c x) ^ 2) * S e c x ^ 2
 simp [U];field_simp;/-> ⊢ 2 * (1 + S e c x * b) ^ 2 - S e c x * b * (2 * (1 + S e c x * b) + 1) = (1 + S e c x * b) * 3 - (1 + 2 * S e c x * b) -/ ring
def W {n} (z b s:Fin n→ℝ):=(∑i,z i*U (b i) (s i))^2/2+∑i,z i*(b i*(U (b i) (s i)+U (b i) (s i)^2/2))
lemma one {n} (z b:Fin n→ℝ) (c:Fin n→Space) (hz:∀i,0 ≤ z i) (hb:∀i,0 ≤ b i) (C:ℝ)
 (H:∀x s,(∀i,‖x-c i‖ ≤ s i)→W z b s ≤ C) (h:O f):∑i,z i*P (fun x=>f x^2) (c i) ≤ gradientEnergy f+C := by
 have ct {e} (he:0<e) i:Continuous fun x=>(S e (c i) x)⁻¹ := (sd he _).continuous.inv₀ fun x=>(sp he _ x).ne'
 have A e (he:0<e):∑i,z i*∫x,(S e (c i) x)⁻¹*f x^2 ≤ gradientEnergy f+C := by
  choose F d N D using fun i=>fld he (hb i) (c i)
  --> F : Fin n → Space → Space;  d : ∀ (i : Fin n) (k : Fin 3), ContDiff ℝ 1 fun x => (F i x).ofLp k
  --> N : ∀ (i : Fin n) (x : Space), ‖F i x‖ ≤ U (b i) (S e (c i) x)
  --> D : ∀ (i : Fin n) (x : Space), 2 * ((S e (c i) x)⁻¹ - b i * (U (b i) (S e (c i) x) + U (b i) (S e (c i) x) ^ 2 / 2)) ≤ ∑ k, (fderiv ℝ (fun x => (F i x).ofLp k) x) (ee k)
  have K:=core (g:=fun x=>∑i,z i*(S e (c i) x)⁻¹) h (fun k x=>∑i,z i*F i x k) (fun k=>ContDiff.sum fun i _=>contDiff_const.mul (d i k)) (continuous_finset_sum _ fun i _=>continuous_const.mul (ct he i)) C (fun x=>by
   --> x : Space
   --> ⊢ 2 * ∑ i, z i * (S e (c i) x)⁻¹ + ∑ k, (∑ i, z i * (F i x).ofLp k) ^ 2 ≤ 2 * C + ∑ k, (fderiv ℝ (fun x => ∑ i, z i * (F i x).ofLp k) x) (ee k)
   have q k:=(HasFDerivAt.fun_sum (u:=univ) fun i _=>((d i k).differentiable (by simp) x).hasFDerivAt.const_mul (z i)).fderiv
   --> q : ∀ (k : Fin 3), fderiv ℝ (fun y => ∑ i, z i * (F i y).ofLp k) x = ∑ i, z i • fderiv ℝ (fun x => (F i x).ofLp k) x
   have a:‖∑i,z i•F i x‖ ≤ ∑i,z i*U (b i) (S e (c i) x) := norm_sum_le_of_le _ fun i _=>by
    --> i : Fin n;  x✝ : i ∈ univ  ⊢ ‖z i • F i x‖ ≤ z i * U (b i) (S e (c i) x)
    rw [norm_smul,Real.norm_of_nonneg (hz i)];/-> ⊢ z i * ‖F i x‖ ≤ z i * U (b i) (S e (c i) x) -/ exact mul_le_mul_of_nonneg_left (N i x) (hz i)
   have a:=pow_le_pow_left₀ (norm_nonneg _) a 2
   --> a : ‖∑ i, z i • F i x‖ ^ 2 ≤ (∑ i, z i * U (b i) (S e (c i) x)) ^ 2
   rw [EuclideanSpace.real_norm_sq_eq] at a
   --> a : ∑ i, (∑ i, z i • F i x).ofLp i ^ 2 ≤ (∑ i, z i * U (b i) (S e (c i) x)) ^ 2
   simp at a
   --> a : ∑ x_1, (∑ x_2, z x_2 * (F x_2 x).ofLp x_1) ^ 2 ≤ (∑ i, z i * U (b i) (S e (c i) x)) ^ 2
   have r:=sum_le_sum (s:=univ) fun i _=>mul_le_mul_of_nonneg_left (D i x) (hz i)
   --> r : ∑ i, z i * (2 * ((S e (c i) x)⁻¹ - b i * (U (b i) (S e (c i) x) + U (b i) (S e (c i) x) ^ 2 / 2))) ≤ ∑ i, z i * ∑ k, (fderiv ℝ (fun x => (F i x).ofLp k) x) (ee k)
   simp only [mul_left_comm _ (2:ℝ),mul_sub,sum_sub_distrib,←mul_sum] at r
   --> r : 2 * ∑ i, z i * (S e (c i) x)⁻¹ - 2 * ∑ i, z i * (b i * …) ≤ ∑ x_1, z x_1 * ∑ x_2, (fderiv ℝ (fun x => (F x_1 x).ofLp x_2) x) (ee x_2)
   have w:=H x _ fun i=>sl he (c i) x
   --> w : (W z b fun i => S e (c i) x) ≤ C
   simp only [q,ContinuousLinearMap.sum_apply,ContinuousLinearMap.smul_apply,smul_eq_mul]
   --> ⊢ 2 * ∑ i, z i * (S e (c i) x)⁻¹ + ∑ x_1, (∑ x_2, z x_2 * (F x_2 x).ofLp x_1) ^ 2 ≤ 2 * C + ∑ x_1, ∑ x_2, z x_2 * (fderiv ℝ (fun x => (F x_2 x).ofLp x_1) x) (ee x_1)
   rw [sum_comm]
   --> ⊢ … ≤ 2 * C + ∑ y, ∑ x_1, z y * (fderiv ℝ (fun x => (F y x).ofLp x_1) x) (ee x_1)
   simp only [←mul_sum,W] at w ⊢
   --> w : (∑ x_1, z x_1 * U (b x_1) (S e (c x_1) x)) ^ 2 / 2 + ∑ x_1, z x_1 * (b x_1 * (U (b x_1) (S e (c x_1) x) + U (b x_1) (S e (c x_1) x) ^ 2 / 2)) ≤ C
   --> ⊢ … ≤ 2 * C + ∑ x_1, z x_1 * ∑ i, (fderiv ℝ (fun x => (F x_1 x).ofLp i) x) (ee i)
   linarith)
  --> K : ∫ (x : Space), (∑ i, z i * (S e (c i) x)⁻¹) * f x ^ 2 ≤ gradientEnergy f + C
  simp only [sum_mul,mul_assoc] at K
  --> K : ∫ (x : Space), ∑ x_1, z x_1 * ((S e (c x_1) x)⁻¹ * f x ^ 2) ≤ gradientEnergy f + C
  rw [integral_finset_sum _ fun i _=>(h.c.q.m (ct he i)).i.const_mul _] at K
  --> K : ∑ i, ∫ (a : Space), z i * ((S e (c i) a)⁻¹ * f a ^ 2) ≤ gradientEnergy f + C
  simpa only [integral_const_mul] using K
 have ev:∀ᶠ e:ℝ in 𝓝[>]0,0<e := self_mem_nhdsWithin
 refine le_of_tendsto (tendsto_finset_sum _ fun i _=>Tendsto.const_mul _ ?_) (ev.mono A)
 --> i : Fin n;  x✝ : i ∈ univ
 --> ⊢ Tendsto (fun x => ∫ (x_1 : Space), (S x (c i) x_1)⁻¹ * f x_1 ^ 2) (𝓝[>] 0) (𝓝 (P (fun x => f x ^ 2) (c i)))
 have ae:∀ᵐ x:Space,0<‖x-c i‖ := (Measure.ae_ne volume (c i)).mono fun x h=>norm_pos_iff.2 (sub_ne_zero.2 h)
 refine tendsto_integral_filter_of_dominated_convergence _ (ev.mono fun e he=>(h.c.q.m (ct he i)).i.1) (ev.mono fun e he=>ae.mono fun x hx=>?_) (h.c.q.v (c i)) (ae.mono fun x hx=>?_)
 --> e : ℝ;  he : 0 < e;  x : Space;  hx : 0 < ‖x - c i‖
 --> ⊢ ‖(S e (c i) x)⁻¹ * f x ^ 2‖ ≤ f x ^ 2 * ‖c i - x‖⁻¹
 · have:=sp he (c i) x
   --> this : 0 < S e (c i) x
   rw [Real.norm_of_nonneg (by positivity),mul_comm,norm_sub_rev]
   --> ⊢ f x ^ 2 * (S e (c i) x)⁻¹ ≤ f x ^ 2 * ‖x - c i‖⁻¹
   gcongr;/-> ⊢ ‖x - c i‖ ≤ S e (c i) x -/ exact sl he _ _
 --> x : Space;  hx : 0 < ‖x - c i‖
 --> ⊢ Tendsto (fun n => (S n (c i) x)⁻¹ * f x ^ 2) (𝓝[>] 0) (𝓝 ((fun x => f x ^ 2) x * ‖c i - x‖⁻¹))
 · rw [mul_comm (f x^2),norm_sub_rev]
   --> ⊢ Tendsto (fun n => (S n (c i) x)⁻¹ * f x ^ 2) (𝓝[>] 0) (𝓝 (‖x - c i‖⁻¹ * f x ^ 2))
   refine ((Tendsto.inv₀ ?_ hx.ne').mul_const _).mono_left nhdsWithin_le_nhds
   --> ⊢ Tendsto (fun n => S n (c i) x) (𝓝 0) (𝓝 ‖x - c i‖)
   exact Continuous.tendsto' (by unfold S;fun_prop) _ _ (by simp [S])
def ZZ:Fin 4→ℝ:=![3,13,1,1]
def BB:Fin 4→ℝ:=![7,0.15,16,16]
def R:Fin 4→Space:=![!₂[0,0,4.341],!₂[0,0,-0.628],!₂[0,2.474,-2.432],!₂[0,-2.474,-2.432]]
lemma zp (i):0 ≤ ZZ i := by fin_cases i <;> norm_num [ZZ]
lemma bp (i):0 ≤ BB i := by fin_cases i <;> norm_num [BB]
lemma box (s:Fin 4→ℝ) (a b c d:ℝ) (_:a ≤ s 0) (_:b ≤ s 1) (_:c ≤ s 2) (_:d ≤ s 3)
 (h:0 ≤ a∧0 ≤ b∧0 ≤ c∧0 ≤ d∧W ZZ BB ![a,b,c,d] ≤ 90.3):W ZZ BB s ≤ 90.3 := by
 obtain ⟨_,_,_,_,h⟩:=h
 --> left✝³ : 0 ≤ a;  left✝² : 0 ≤ b;  left✝¹ : 0 ≤ c;  left✝ : 0 ≤ d;  h : W ZZ BB ![a, b, c, d] ≤ 90.3
 have p i:0 ≤ ![a,b,c,d] i := by fin_cases i <;> assumption
 have q i:![a,b,c,d] i ≤ s i := by fin_cases i <;> assumption
 generalize ![a,b,c,d]=t at *
 --> t : Fin (Nat.succ 0).succ.succ.succ → ℝ;  h : W ZZ BB t ≤ 90.3
 --> p : ∀ (i : Fin (Nat.succ 0).succ.succ.succ), 0 ≤ t i
 --> q : ∀ (i : Fin (Nat.succ 0).succ.succ.succ), t i ≤ s i
 have u i:0 ≤ U (BB i) (s i) := by have:=bp i;have:=(p i).trans (q i);unfold U;/-> this✝ : 0 ≤ BB i;  this : 0 ≤ s i  ⊢ 0 ≤ (1 + BB i * s i)⁻¹ -/ positivity
 have v i:U (BB i) (s i) ≤ U (BB i) (t i) := by have:=bp i;have:=p i;have:=q i;unfold U;/-> this✝¹ : 0 ≤ BB i;  this✝ : 0 ≤ t i;  this : t i ≤ s i  ⊢ (1 + BB i * s i)⁻¹ ≤ (1 + BB i * t i)⁻¹ -/ gcongr
 refine le_trans ?_ h
 --> ⊢ W ZZ BB s ≤ W ZZ BB t
 unfold W
 --> ⊢ (∑ i, ZZ i * U (BB i) (s i)) ^ 2 / 2 + ∑ i, ZZ i * (BB i * (U (BB i) (s i) + U (BB i) (s i) ^ 2 / 2)) ≤ (∑ i, ZZ i * U (BB i) (t i)) ^ 2 / 2 + ∑ i, ZZ i * (BB i * (U (BB i) (t i) + U (BB i) (t i) ^ 2 / 2))
 gcongr <;> first | exact zp _ | exact bp _ | exact u _ | exact v _ | exact sum_nonneg fun i _=>mul_nonneg (zp i) (u i)
set_option maxHeartbeats 4000000 in
lemma geo (x:Space) (s:Fin 4→ℝ) (H:∀i,‖x-R i‖ ≤ s i):W ZZ BB s ≤ 90.3 := by
 have t i j (d:ℝ) (h:d^2 ≤ ‖R i-R j‖^2):d ≤ s i+s j := by
  linarith [le_of_sq_le_sq h (norm_nonneg _),H i,H j,norm_sub_rev x (R i),norm_sub_le_norm_sub_add_norm_sub (R i) x (R j)]
 have:=(norm_nonneg _).trans (H 0)
 --> this : 0 ≤ s 0
 have:=(norm_nonneg _).trans (H 1)
 --> this : 0 ≤ s 1
 have:=(norm_nonneg _).trans (H 2)
 --> this : 0 ≤ s 2
 have:=(norm_nonneg _).trans (H 3)
 --> this : 0 ≤ s 3
 have:=t 0 1 4.969 (by rw [EuclideanSpace.real_norm_sq_eq];/-> ⊢ 4.969 ^ 2 ≤ ∑ i, (R 0 - R 1).ofLp i ^ 2 -/ simp [R,Fin.sum_univ_three] <;> norm_num)
 --> this : 4.969 ≤ s 0 + s 1
 have:=t 0 2 7.21 (by rw [EuclideanSpace.real_norm_sq_eq];/-> ⊢ 7.21 ^ 2 ≤ ∑ i, (R 0 - R 2).ofLp i ^ 2 -/ simp [R,Fin.sum_univ_three] <;> norm_num)
 --> this : 7.21 ≤ s 0 + s 2
 have:=t 0 3 7.21 (by rw [EuclideanSpace.real_norm_sq_eq];/-> ⊢ 7.21 ^ 2 ≤ ∑ i, (R 0 - R 3).ofLp i ^ 2 -/ simp [R,Fin.sum_univ_three] <;> norm_num)
 --> this : 7.21 ≤ s 0 + s 3
 have:=t 1 2 3.06 (by rw [EuclideanSpace.real_norm_sq_eq];/-> ⊢ 3.06 ^ 2 ≤ ∑ i, (R 1 - R 2).ofLp i ^ 2 -/ simp [R,Fin.sum_univ_three] <;> norm_num)
 --> this : 3.06 ≤ s 1 + s 2
 have:=t 1 3 3.06 (by rw [EuclideanSpace.real_norm_sq_eq];/-> ⊢ 3.06 ^ 2 ≤ ∑ i, (R 1 - R 3).ofLp i ^ 2 -/ simp [R,Fin.sum_univ_three] <;> norm_num)
 --> this : 3.06 ≤ s 1 + s 3
 have:=t 2 3 4.948 (by rw [EuclideanSpace.real_norm_sq_eq];/-> ⊢ 4.948 ^ 2 ≤ ∑ i, (R 2 - R 3).ofLp i ^ 2 -/ simp [R,Fin.sum_univ_three] <;> norm_num)
 --> this : 4.948 ≤ s 2 + s 3
 rcases le_total (s 0) (1) with h | h
 --> h : s 0 ≤ 1
 rcases le_total (s 0) (1/2) with h | h
 --> h : s 0 ≤ 1 / 2
 rcases le_total (s 0) (1/4) with h | h
 --> h : s 0 ≤ 1 / 4
 exact box s (0) (4719/1000) (174/25) (174/25) (by linarith) (by linarith) (by linarith) (by linarith) (by norm_num [W,U,ZZ,BB,Fin.sum_univ_succ])
 --> h : 1 / 4 ≤ s 0
 exact box s (1/4) (4469/1000) (671/100) (671/100) (by linarith) (by linarith) (by linarith) (by linarith) (by norm_num [W,U,ZZ,BB,Fin.sum_univ_succ])
 --> h : 1 / 2 ≤ s 0
 exact box s (1/2) (3969/1000) (621/100) (621/100) (by linarith) (by linarith) (by linarith) (by linarith) (by norm_num [W,U,ZZ,BB,Fin.sum_univ_succ])
 --> h : 1 ≤ s 0
 rcases le_total (s 1) (1) with h | h
 --> h : s 1 ≤ 1
 rcases le_total (s 1) (1/2) with h | h
 --> h : s 1 ≤ 1 / 2
 rcases le_total (s 1) (1/4) with h | h
 --> h : s 1 ≤ 1 / 4
 rcases le_total (s 1) (1/8) with h | h
 --> h : s 1 ≤ 1 / 8
 rcases le_total (s 1) (1/16) with h | h
 --> h : s 1 ≤ 1 / 16
 rcases le_total (s 1) (1/32) with h | h
 --> h : s 1 ≤ 1 / 32
 rcases le_total (s 1) (1/64) with h | h
 --> h : s 1 ≤ 1 / 64
 exact box s (39627/8000) (0) (4871/1600) (4871/1600) (by linarith) (by linarith) (by linarith) (by linarith) (by norm_num [W,U,ZZ,BB,Fin.sum_univ_succ])
 --> h : 1 / 64 ≤ s 1
 exact box s (19751/4000) (1/64) (2423/800) (2423/800) (by linarith) (by linarith) (by linarith) (by linarith) (by norm_num [W,U,ZZ,BB,Fin.sum_univ_succ])
 --> h : 1 / 32 ≤ s 1
 exact box s (9813/2000) (1/32) (1199/400) (1199/400) (by linarith) (by linarith) (by linarith) (by linarith) (by norm_num [W,U,ZZ,BB,Fin.sum_univ_succ])
 --> h : 1 / 16 ≤ s 1
 exact box s (1211/250) (1/16) (587/200) (587/200) (by linarith) (by linarith) (by linarith) (by linarith) (by norm_num [W,U,ZZ,BB,Fin.sum_univ_succ])
 --> h : 1 / 8 ≤ s 1
 exact box s (4719/1000) (1/8) (281/100) (281/100) (by linarith) (by linarith) (by linarith) (by linarith) (by norm_num [W,U,ZZ,BB,Fin.sum_univ_succ])
 --> h : 1 / 4 ≤ s 1
 exact box s (4469/1000) (1/4) (64/25) (64/25) (by linarith) (by linarith) (by linarith) (by linarith) (by norm_num [W,U,ZZ,BB,Fin.sum_univ_succ])
 --> h : 1 / 2 ≤ s 1
 exact box s (3969/1000) (1/2) (103/50) (103/50) (by linarith) (by linarith) (by linarith) (by linarith) (by norm_num [W,U,ZZ,BB,Fin.sum_univ_succ])
 --> h : 1 ≤ s 1
 rcases le_total (s 2) (1) with h | h
 --> h : s 2 ≤ 1
 exact box s (621/100) (103/50) (0) (987/250) (by linarith) (by linarith) (by linarith) (by linarith) (by norm_num [W,U,ZZ,BB,Fin.sum_univ_succ])
 --> h : 1 ≤ s 2
 rcases le_total (s 3) (1) with h | h
 --> h : s 3 ≤ 1
 exact box s (621/100) (103/50) (987/250) (0) (by linarith) (by linarith) (by linarith) (by linarith) (by norm_num [W,U,ZZ,BB,Fin.sum_univ_succ])
 --> h : 1 ≤ s 3
 exact box s (1) (1) (1) (1) (by linarith) (by linarith) (by linarith) (by linarith) (by norm_num [W,U,ZZ,BB,Fin.sum_univ_succ])
lemma nr:17.35 ≤ nuclearRepulsion nuclei∧nuclearRepulsion nuclei ≤ 17.39 := by
 have a:4.969 ≤ ‖R 0-R 1‖:=le_of_sq_le_sq (by rw [EuclideanSpace.real_norm_sq_eq];simp [R,Fin.sum_univ_three] <;> norm_num) (norm_nonneg _)
 have b:‖R 0-R 1‖ ≤ 4.969+0.002:=le_of_sq_le_sq (by rw [EuclideanSpace.real_norm_sq_eq];simp [R,Fin.sum_univ_three] <;> norm_num) (by norm_num)
 have:39/‖R 0-R 1‖ ≤ 39/4.969:=by gcongr
 have:39/(4.969+0.002) ≤ 39/‖R 0-R 1‖:=by gcongr
 have a:7.21 ≤ ‖R 0-R 2‖:=le_of_sq_le_sq (by rw [EuclideanSpace.real_norm_sq_eq];simp [R,Fin.sum_univ_three] <;> norm_num) (norm_nonneg _)
 have b:‖R 0-R 2‖ ≤ 7.21+0.002:=le_of_sq_le_sq (by rw [EuclideanSpace.real_norm_sq_eq];simp [R,Fin.sum_univ_three] <;> norm_num) (by norm_num)
 have:3/‖R 0-R 2‖ ≤ 3/7.21:=by gcongr
 have:3/(7.21+0.002) ≤ 3/‖R 0-R 2‖:=by gcongr
 have a:7.21 ≤ ‖R 0-R 3‖:=le_of_sq_le_sq (by rw [EuclideanSpace.real_norm_sq_eq];simp [R,Fin.sum_univ_three] <;> norm_num) (norm_nonneg _)
 have b:‖R 0-R 3‖ ≤ 7.21+0.002:=le_of_sq_le_sq (by rw [EuclideanSpace.real_norm_sq_eq];simp [R,Fin.sum_univ_three] <;> norm_num) (by norm_num)
 have:3/‖R 0-R 3‖ ≤ 3/7.21:=by gcongr
 have:3/(7.21+0.002) ≤ 3/‖R 0-R 3‖:=by gcongr
 have a:3.06 ≤ ‖R 1-R 2‖:=le_of_sq_le_sq (by rw [EuclideanSpace.real_norm_sq_eq];simp [R,Fin.sum_univ_three] <;> norm_num) (norm_nonneg _)
 have b:‖R 1-R 2‖ ≤ 3.06+0.002:=le_of_sq_le_sq (by rw [EuclideanSpace.real_norm_sq_eq];simp [R,Fin.sum_univ_three] <;> norm_num) (by norm_num)
 have:13/‖R 1-R 2‖ ≤ 13/3.06:=by gcongr
 have:13/(3.06+0.002) ≤ 13/‖R 1-R 2‖:=by gcongr
 have a:3.06 ≤ ‖R 1-R 3‖:=le_of_sq_le_sq (by rw [EuclideanSpace.real_norm_sq_eq];simp [R,Fin.sum_univ_three] <;> norm_num) (norm_nonneg _)
 have b:‖R 1-R 3‖ ≤ 3.06+0.002:=le_of_sq_le_sq (by rw [EuclideanSpace.real_norm_sq_eq];simp [R,Fin.sum_univ_three] <;> norm_num) (by norm_num)
 have:13/‖R 1-R 3‖ ≤ 13/3.06:=by gcongr
 have:13/(3.06+0.002) ≤ 13/‖R 1-R 3‖:=by gcongr
 have a:4.948 ≤ ‖R 2-R 3‖:=le_of_sq_le_sq (by rw [EuclideanSpace.real_norm_sq_eq];simp [R,Fin.sum_univ_three] <;> norm_num) (norm_nonneg _)
 have b:‖R 2-R 3‖ ≤ 4.948+0.002:=le_of_sq_le_sq (by rw [EuclideanSpace.real_norm_sq_eq];simp [R,Fin.sum_univ_three] <;> norm_num) (by norm_num)
 have:1/‖R 2-R 3‖ ≤ 1/4.948:=by gcongr
 have:1/(4.948+0.002) ≤ 1/‖R 2-R 3‖:=by gcongr
 have e:nuclearRepulsion nuclei=39/‖R 0-R 1‖+3/‖R 0-R 2‖+3/‖R 0-R 3‖+13/‖R 1-R 2‖+13/‖R 1-R 3‖+1/‖R 2-R 3‖ := by
  simp [nuclearRepulsion,nuclei,R];ring
 norm_num at *
 --> a✝⁴ : 4969 / 1000 ≤ ‖R 0 - R 1‖;  b✝⁴ : ‖R 0 - R 1‖ ≤ 4971 / 1000
 --> this✝¹⁰ : 39 / ‖R 0 - R 1‖ ≤ 39000 / 4969;  this✝⁹ : 13000 / 1657 ≤ 39 / ‖R 0 - R 1‖
 --> a✝³ : 721 / 100 ≤ ‖R 0 - R 2‖;  b✝³ : ‖R 0 - R 2‖ ≤ 1803 / 250;  this✝⁸ : 3 / ‖R 0 - R 2‖ ≤ 300 / 721
 --> this✝⁷ : 250 / 601 ≤ 3 / ‖R 0 - R 2‖;  a✝² : 721 / 100 ≤ ‖R 0 - R 3‖;  b✝² : ‖R 0 - R 3‖ ≤ 1803 / 250
 --> this✝⁶ : 3 / ‖R 0 - R 3‖ ≤ 300 / 721;  this✝⁵ : 250 / 601 ≤ 3 / ‖R 0 - R 3‖
 --> a✝¹ : 153 / 50 ≤ ‖R 1 - R 2‖;  b✝¹ : ‖R 1 - R 2‖ ≤ 1531 / 500;  this✝⁴ : 13 / ‖R 1 - R 2‖ ≤ 650 / 153
 --> this✝³ : 6500 / 1531 ≤ 13 / ‖R 1 - R 2‖;  a✝ : 153 / 50 ≤ ‖R 1 - R 3‖;  b✝ : ‖R 1 - R 3‖ ≤ 1531 / 500
 --> this✝² : 13 / ‖R 1 - R 3‖ ≤ 650 / 153;  this✝¹ : 6500 / 1531 ≤ 13 / ‖R 1 - R 3‖
 --> a : 1237 / 250 ≤ ‖R 2 - R 3‖;  b : ‖R 2 - R 3‖ ≤ 99 / 20;  this✝ : ‖R 2 - R 3‖⁻¹ ≤ 250 / 1237
 --> this : 20 / 99 ≤ ‖R 2 - R 3‖⁻¹;  e : nuclearRepulsion nuclei = … + ‖R 2 - R 3‖⁻¹
 --> ⊢ 347 / 20 ≤ nuclearRepulsion nuclei ∧ nuclearRepulsion nuclei ≤ 1739 / 100
 simp only [div_eq_mul_inv] at *
 --> a✝⁴ : 4969 * 1000⁻¹ ≤ ‖R 0 - R 1‖;  b✝⁴ : ‖R 0 - R 1‖ ≤ 4971 * 1000⁻¹
 --> this✝¹⁰ : 39 * ‖R 0 - R 1‖⁻¹ ≤ 39000 * 4969⁻¹;  this✝⁹ : 13000 * 1657⁻¹ ≤ 39 * ‖R 0 - R 1‖⁻¹
 --> a✝³ : 721 * 100⁻¹ ≤ ‖R 0 - R 2‖;  b✝³ : ‖R 0 - R 2‖ ≤ 1803 * 250⁻¹
 --> this✝⁸ : 3 * ‖R 0 - R 2‖⁻¹ ≤ 300 * 721⁻¹;  this✝⁷ : 250 * 601⁻¹ ≤ 3 * ‖R 0 - R 2‖⁻¹
 --> a✝² : 721 * 100⁻¹ ≤ ‖R 0 - R 3‖;  b✝² : ‖R 0 - R 3‖ ≤ 1803 * 250⁻¹
 --> this✝⁶ : 3 * ‖R 0 - R 3‖⁻¹ ≤ 300 * 721⁻¹;  this✝⁵ : 250 * 601⁻¹ ≤ 3 * ‖R 0 - R 3‖⁻¹
 --> a✝¹ : 153 * 50⁻¹ ≤ ‖R 1 - R 2‖;  b✝¹ : ‖R 1 - R 2‖ ≤ 1531 * 500⁻¹
 --> this✝⁴ : 13 * ‖R 1 - R 2‖⁻¹ ≤ 650 * 153⁻¹;  this✝³ : 6500 * 1531⁻¹ ≤ 13 * ‖R 1 - R 2‖⁻¹
 --> a✝ : 153 * 50⁻¹ ≤ ‖R 1 - R 3‖;  b✝ : ‖R 1 - R 3‖ ≤ 1531 * 500⁻¹
 --> this✝² : 13 * ‖R 1 - R 3‖⁻¹ ≤ 650 * 153⁻¹;  this✝¹ : 6500 * 1531⁻¹ ≤ 13 * ‖R 1 - R 3‖⁻¹
 --> a : 1237 * 250⁻¹ ≤ ‖R 2 - R 3‖;  b : ‖R 2 - R 3‖ ≤ 99 * 20⁻¹;  this✝ : ‖R 2 - R 3‖⁻¹ ≤ 250 * 1237⁻¹
 --> this : 20 * 99⁻¹ ≤ ‖R 2 - R 3‖⁻¹
 --> e : nuclearRepulsion nuclei = 39 * ‖R 0 - R 1‖⁻¹ + 3 * ‖R 0 - R 2‖⁻¹ + 3 * ‖R 0 - R 3‖⁻¹ + 13 * ‖R 1 - R 2‖⁻¹ + 13 * ‖R 1 - R 3‖⁻¹ + ‖R 2 - R 3‖⁻¹
 --> ⊢ 347 * 20⁻¹ ≤ nuclearRepulsion nuclei ∧ nuclearRepulsion nuclei ≤ 1739 * 100⁻¹
 constructor <;> linarith
variable {a b:Fin 9→Space→ℝ}
def rho (a b:Fin 9→Space→ℝ) (x:Space):=∑i,a i x^2+∑i,b i x^2
lemma rc (h:AreOrbitals a) (k:AreOrbitals b):CC (rho a b):=(cs _ fun i=>(orb h i).c.q).a (cs _ fun i=>(orb k i).c.q)
lemma pr (h:AreOrbitals a) (k:AreOrbitals b) (c):P (rho a b) c=∑i,(P (fun x=>a i x^2) c+P (fun x=>b i x^2) c) := by
 simp only [P,rho,←sum_add_distrib,sum_mul]
 --> ⊢ ∫ (x : Space), ∑ i, (a i x ^ 2 + b i x ^ 2) * ‖c - x‖⁻¹ = ∑ i, ((∫ (x : Space), a i x ^ 2 * ‖c - x‖⁻¹) + ∫ (x : Space), b i x ^ 2 * ‖c - x‖⁻¹)
 rw [integral_finset_sum _ fun i _=>((orb h i).c.q.a (orb k i).c.q).v c]
 --> ⊢ ∑ i, ∫ (a_1 : Space), (a i a_1 ^ 2 + b i a_1 ^ 2) * ‖c - a_1‖⁻¹ = …
 simp only [add_mul]
 --> ⊢ ∑ x, ∫ (a_1 : Space), a x a_1 ^ 2 * ‖c - a_1‖⁻¹ + b x a_1 ^ 2 * ‖c - a_1‖⁻¹ = …
 exact sum_congr rfl fun i _=>integral_add ((orb h i).c.q.v c) ((orb k i).c.q.v c)
lemma en (h:AreOrbitals a) (k:AreOrbitals b):hartreeFock nuclei a b=oneSpin a+oneSpin b+(nuclearRepulsion nuclei+selfRepulsion (rho a b)-∑i,ZZ i*P (rho a b) (R i)) := by
 simp only [P,←integral_const_mul]
 --> ⊢ hartreeFock nuclei a b = oneSpin a + oneSpin b + (… - ∑ i, ∫ (a_1 : Space), ZZ i * (rho a b a_1 * ‖R i - a_1‖⁻¹))
 rw [←integral_finset_sum _ fun i _=>((rc h k).v _).const_mul _]
 --> ⊢ hartreeFock nuclei a b = oneSpin a + oneSpin b + (… - ∫ (a_1 : Space), ∑ i, …)
 unfold hartreeFock electrostatic
 --> ⊢ oneSpin a + oneSpin b + ((nuclearRepulsion nuclei + selfRepulsion fun r => ∑ i, a i r ^ 2 + ∑ i, b i r ^ 2) - ∫ (r : Space), (List.map (fun n => n.1 / ‖r - n.2‖) nuclei).sum * (fun r => ∑ i, a i r ^ 2 + ∑ i, b i r ^ 2) r) = …
 congr 3;ext x
 --> x : Space
 --> ⊢ (List.map (fun n => n.1 / ‖x - n.2‖) nuclei).sum * … x = ∑ i, ZZ i * (rho a b x * ‖R i - x‖⁻¹)
 simp [nuclei,Fin.sum_univ_four,ZZ,R,rho,norm_sub_rev x];ring
lemma dom {ι} [Fintype ι] (u:ι→Space→ℝ) (h:∀i,CC (u i)) (k:CC f) (H:∀x y,∑i,u i y*u i x ≤ f y*f x):∑i,selfRepulsion (u i) ≤ selfRepulsion f := by
 simp only [sr,←sum_div]
 --> ⊢ (∑ i, ∫ (x : Space), P (u i) x * u i x) / 2 ≤ (∫ (x : Space), P f x * f x) / 2
 rw [←integral_finset_sum _ fun i _=>(h i).p]
 --> ⊢ (∫ (a : Space), ∑ i, P (u i) a * u i a) / 2 ≤ (∫ (x : Space), P f x * f x) / 2
 refine div_le_div_of_nonneg_right (integral_mono (integrable_finset_sum _ fun i _=>(h i).p) k.p fun x=>?_) (by norm_num)
 --> x : Space  ⊢ ∑ i, P (u i) x * u i x ≤ P f x * f x
 simp only [P,←integral_mul_const]
 --> ⊢ ∑ i, ∫ (a : Space), u i a * ‖x - a‖⁻¹ * u i x ≤ ∫ (a : Space), f a * ‖x - a‖⁻¹ * f x
 have I i (_:i∈univ):=((h i).v x).mul_const (u i x)
 --> I : ∀ i ∈ univ, Integrable (fun x_2 => u i x_2 * ‖x - x_2‖⁻¹ * u i x) volume
 rw [←integral_finset_sum _ I]
 --> ⊢ ∫ (a : Space), ∑ i, u i a * ‖x - a‖⁻¹ * u i x ≤ ∫ (a : Space), f a * ‖x - a‖⁻¹ * f x
 refine integral_mono (integrable_finset_sum _ I) ((k.v x).mul_const _) fun y=>?_
 --> y : Space  ⊢ ∑ i, u i y * ‖x - y‖⁻¹ * u i x ≤ f y * ‖x - y‖⁻¹ * f x
 simp only [mul_right_comm _ ‖x-y‖⁻¹,←sum_mul]
 --> ⊢ (∑ i, u i y * u i x) * ‖x - y‖⁻¹ ≤ f y * f x * ‖x - y‖⁻¹
 exact mul_le_mul_of_nonneg_right (H x y) (by positivity)
lemma low (h:AreOrbitals a) (k:AreOrbitals b):-1608.05 ≤ hartreeFock nuclei a b := by
 have A:=dom (Sum.elim (fun p:Fin 9×Fin 9=>a p.1*a p.2) (fun p:Fin 9×Fin 9=>b p.1*b p.2)) (by
  --> ⊢ ∀ (i : Fin 9 × Fin 9 ⊕ Fin 9 × Fin 9), CC (Sum.elim (fun p => a p.1 * a p.2) (fun p => b p.1 * b p.2) i)
  rintro (p|p)
  --> p : Fin 9 × Fin 9  ⊢ CC (Sum.elim (fun p => a p.1 * a p.2) (fun p => b p.1 * b p.2) (Sum.inl p))
  exacts [(orb h _).c.m (orb h _).c.c,(orb k _).c.m (orb k _).c.c]) (rc h k) (fun x y=>by
  --> x y : Space
  --> ⊢ ∑ i, Sum.elim (fun p => a p.1 * a p.2) (fun p => b p.1 * b p.2) i y * Sum.elim (fun p => a p.1 * a p.2) (fun p => b p.1 * b p.2) i x ≤ rho a b y * rho a b x
  have c (a:Fin 9→Space→ℝ):∑i,∑j,a i y*a j y*(a i x*a j x) ≤ (∑i,a i y^2)*∑i,a i x^2 := by
   refine le_trans (le_of_eq ?_) (sum_mul_sq_le_sq_mul_sq _ _ _)
   --> ⊢ ∑ i, ∑ j, a i y * a j y * (a i x * a j x) = (∑ i, a i y * a i x) ^ 2
   rw [sq,sum_mul_sum];congr 1;ext i;congr 1;ext j;/-> i j : Fin 9  ⊢ a i y * a j y * (a i x * a j x) = a i y * a i x * (a j y * a j x) -/ ring
  have p (a b:Fin 9→Space→ℝ):0 ≤ (∑i,a i y^2)*∑i,b i x^2 := by positivity
  simp only [Fintype.sum_sum_type,Fintype.sum_prod_type,Sum.elim_inl,Sum.elim_inr,Pi.mul_apply,rho]
  --> ⊢ ∑ x_1, ∑ x_2, a x_1 y * a x_2 y * (a x_1 x * a x_2 x) + ∑ x_1, ∑ x_2, b x_1 y * b x_2 y * (b x_1 x * b x_2 x) ≤ (∑ i, a i y ^ 2 + ∑ i, b i y ^ 2) * (∑ i, a i x ^ 2 + ∑ i, b i x ^ 2)
  linarith [c a,c b,p a b,p b a])
 --> A : ∑ i, selfRepulsion (Sum.elim (fun p => a p.1 * a p.2) (fun p => b p.1 * b p.2) i) ≤ selfRepulsion (rho a b)
 simp only [Fintype.sum_sum_type,Fintype.sum_prod_type,Sum.elim_inl,Sum.elim_inr] at A
 --> A : ∑ x, ∑ x_1, selfRepulsion (a x * a x_1) + ∑ x, ∑ x_1, selfRepulsion (b x * b x_1) ≤ selfRepulsion (rho a b)
 have B {a} (h:AreOrbitals a):=sum_le_sum (s:=univ) fun i _=>one ZZ BB R zp bp _ geo (orb h i)
 --> B : ∀ {a : Fin 9 → Space → ℝ}, AreOrbitals a → ∑ i, ∑ i_1, ZZ i_1 * P (fun x => a i x ^ 2) (R i_1) ≤ ∑ i, (gradientEnergy (a i) + 90.3)
 have p:=B h
 --> p : ∑ i, ∑ i_1, ZZ i_1 * P (fun x => a i x ^ 2) (R i_1) ≤ ∑ i, (gradientEnergy (a i) + 90.3)
 have q:=B k
 --> q : ∑ i, ∑ i_1, ZZ i_1 * P (fun x => b i x ^ 2) (R i_1) ≤ ∑ i, (gradientEnergy (b i) + 90.3)
 simp only [en h k,pr h k,oneSpin,Fin.sum_univ_four,sum_add_distrib,←mul_sum,sum_const,card_univ,Fintype.card_fin,nsmul_eq_mul,Nat.cast_ofNat] at p q ⊢
 --> p : ZZ 0 * ∑ i, P (fun x => a i x ^ 2) (R 0) + ZZ 1 * ∑ i, P (fun x => a i x ^ 2) (R 1) + ZZ 2 * ∑ i, P (fun x => a i x ^ 2) (R 2) + ZZ 3 * ∑ i, P (fun x => a i x ^ 2) (R 3) ≤ ∑ x, gradientEnergy (a x) + 9 * 90.3
 --> q : ZZ 0 * ∑ i, P (fun x => b i x ^ 2) (R 0) + ZZ 1 * ∑ i, P (fun x => b i x ^ 2) (R 1) + ZZ 2 * ∑ i, P (fun x => b i x ^ 2) (R 2) + ZZ 3 * ∑ i, P (fun x => b i x ^ 2) (R 3) ≤ ∑ x, gradientEnergy (b x) + 9 * 90.3
 --> ⊢ (long)
 linarith [nr.1]
lemma up (h:AreOrbitals a) (t:∀i,gradientEnergy (a i) ≤ 1e-12):hartreeFock nuclei a a<17.4 := by
 have p i c:P (fun x=>a i x^2) c ≤ 2e-6 := by
  have:=one ![1e-6] ![0] ![c] (by norm_num) (by simp) 1e-12 (by intros;norm_num [W,U]) (orb h i)
  --> this : ∑ i_1, ![1e-6] i_1 * P (fun x => a i x ^ 2) (![c] i_1) ≤ gradientEnergy (a i) + 1e-12
  simp at this
  --> this : 1e-6 * P (fun x => a i x ^ 2) c ≤ gradientEnergy (a i) + 1e-12
  linarith [t i]
 have q c:P (rho a a) c ≤ 36e-6 := by
  rw [pr h h];/-> ⊢ ∑ i, (P (fun x => a i x ^ 2) c + P (fun x => a i x ^ 2) c) ≤ 36e-6 -/ refine (sum_le_sum fun i _=>add_le_add (p i c) (p i c)).trans (by norm_num)
 have J:=integral_mono (rc h h).p ((rc h h).i.const_mul 36e-6) fun x=>mul_le_mul_of_nonneg_right (q x) (by unfold rho;/-> x : Space  ⊢ 0 ≤ ∑ i, a i x ^ 2 + ∑ i, a i x ^ 2 -/ positivity)
 --> J : ∫ (x : Space), P (rho a a) x * rho a a x ≤ ∫ (x : Space), 36e-6 * rho a a x
 have N:∫x,rho a a x=18 := by
  simp only [rho,←two_mul,integral_const_mul]
  --> ⊢ 2 * ∫ (a_1 : Space), ∑ i, a i a_1 ^ 2 = 18
  rw [integral_finset_sum _ fun i _=>(orb h i).c.q.i]
  --> ⊢ 2 * ∑ i, ∫ (a_1 : Space), a i a_1 ^ 2 = 18
  norm_num [fun i=>(orb h i).n]
 rw [integral_const_mul,N] at J
 --> J : ∫ (x : Space), P (rho a a) x * rho a a x ≤ 36e-6 * 18
 have V:0 ≤ ∑i,ZZ i*P (rho a a) (R i):=sum_nonneg fun i _=>mul_nonneg (zp i) (by unfold P rho;/-> i : Fin 4;  x✝ : i ∈ univ  ⊢ 0 ≤ ∫ (x : Space), (∑ i, a i x ^ 2 + ∑ i, a i x ^ 2) * ‖R i - x‖⁻¹ -/ positivity)
 have K:0 ≤ ∑p:Fin 9×Fin 9,selfRepulsion (a p.1*a p.2) := by
  have c (p:Fin 9×Fin 9):CC (a p.1*a p.2):=(orb h _).c.m (orb h _).c.c
  simp only [sr,←sum_div]
  --> ⊢ 0 ≤ (∑ i, ∫ (x : Space), P (a i.1 * a i.2) x * (a i.1 * a i.2) x) / 2
  rw [←integral_finset_sum _ fun i _=>(c i).p]
  --> ⊢ 0 ≤ (∫ (a_1 : Space), ∑ i, P (a i.1 * a i.2) a_1 * (a i.1 * a i.2) a_1) / 2
  refine div_nonneg (integral_nonneg fun x=>?_) (by norm_num)
  --> x : Space  ⊢ 0 x ≤ ∑ i, P (a i.1 * a i.2) x * (a i.1 * a i.2) x
  simp only [P,←integral_mul_const]
  --> ⊢ 0 x ≤ ∑ i, ∫ (a_1 : Space), (a i.1 * a i.2) a_1 * ‖x - a_1‖⁻¹ * (a i.1 * a i.2) x
  rw [←integral_finset_sum _ fun i _=>((c i).v x).mul_const _]
  --> ⊢ 0 x ≤ ∫ (a_1 : Space), ∑ i, (a i.1 * a i.2) a_1 * ‖x - a_1‖⁻¹ * (a i.1 * a i.2) x
  refine integral_nonneg fun y=>le_of_le_of_eq (show 0 ≤ (∑i,a i x*a i y)^2*‖x-y‖⁻¹ by positivity) ?_
  --> y : Space
  --> ⊢ (∑ i, a i x * a i y) ^ 2 * ‖x - y‖⁻¹ = ∑ i, (a i.1 * a i.2) y * ‖x - y‖⁻¹ * (a i.1 * a i.2) x
  rw [sq,sum_mul_sum]
  --> ⊢ (∑ i, ∑ j, a i x * a i y * (a j x * a j y)) * ‖x - y‖⁻¹ = …
  simp only [Fintype.sum_prod_type,sum_mul,Pi.mul_apply]
  --> ⊢ ∑ x_1, ∑ i, a x_1 x * a x_1 y * (a i x * a i y) * ‖x - y‖⁻¹ = ∑ x_1, ∑ x_2, a x_1 y * a x_2 y * ‖x - y‖⁻¹ * (a x_1 x * a x_2 x)
  congr 1;ext i;congr 1;ext j;/-> i j : Fin 9  ⊢ a i x * a i y * (a j x * a j y) * ‖x - y‖⁻¹ = a i y * a j y * ‖x - y‖⁻¹ * (a i x * a j x) -/ ring
 simp only [Fintype.sum_prod_type] at K
 --> K : 0 ≤ ∑ x, ∑ x_1, selfRepulsion (a x * a x_1)
 have T:∑i,gradientEnergy (a i) ≤ 1e-6:=(sum_le_sum fun i _=>t i).trans (by norm_num)
 rw [en h h,oneSpin,sr (rho a a)]
 --> ⊢ ∑ i, gradientEnergy (a i) - ∑ i, ∑ j, selfRepulsion (a i * a j) + (∑ i, gradientEnergy (a i) - ∑ i, ∑ j, selfRepulsion (a i * a j)) + (nuclearRepulsion nuclei + (∫ (x : Space), P (rho a a) x * rho a a x) / 2 - ∑ i, ZZ i * P (rho a a) (R i)) < 17.4
 linarith [nr.2]
lemma ex:∃a:Fin 9→Space→ℝ,AreOrbitals a := …  -- left out, as it's proved elsewhere
lemma small:∃a:Fin 9→Space→ℝ,AreOrbitals a∧∀i,gradientEnergy (a i) ≤ 1e-12 := by
 obtain ⟨a,h⟩:=ex
 --> a : Fin 9 → Space → ℝ;  h : AreOrbitals a
 have e i:∀ᶠ t:ℝ in 𝓝[>]0,t^4*gradientEnergy (a i) ≤ 1e-12 :=
  ((Continuous.tendsto' (f:=fun t:ℝ=>t^4*gradientEnergy (a i)) (by fun_prop) 0 0 (by simp)).mono_left nhdsWithin_le_nhds).eventually_le_const (by norm_num)
 obtain ⟨t,H,p⟩:=((eventually_all.2 e).and self_mem_nhdsWithin).exists
 --> t : ℝ;  H : ∀ (i : Fin 9), t ^ 4 * gradientEnergy (a i) ≤ 1e-12;  p : 0 < t
 have p:0<t:=p
 have I (f:Space→ℝ):∫x,t^6*f (t^2•x)=∫x,f x := by
  rw [integral_const_mul,Measure.integral_comp_smul_of_nonneg volume f (t^2) (hR:=by positivity)]
  --> ⊢ t ^ 6 * ((t ^ 2) ^ Module.finrank ℝ Space)⁻¹ • ∫ (x : Space), f x = ∫ (x : Space), f x
  simp;/-> ⊢ t ^ 6 * (((t ^ 2) ^ 3)⁻¹ * ∫ (x : Space), f x) = ∫ (x : Space), f x -/ field_simp
 refine ⟨fun i x=>t^3*a i (t^2•x),⟨fun i=>⟨?_,?_⟩,fun i j=>?_⟩,fun i=>le_trans (le_of_eq ?_) (H i)⟩
 --> i : Fin 9  ⊢ ContDiff ℝ (↑⊤) ((fun i x => t ^ 3 * a i (t ^ 2 • x)) i)
 · exact contDiff_const.mul ((h.1 i).1.comp (by fun_prop))
 --> i : Fin 9  ⊢ HasCompactSupport ((fun i x => t ^ 3 * a i (t ^ 2 • x)) i)
 · exact ((h.1 i).2.comp_smul (c:=t^2) (by positivity)).mul_left
 --> i j : Fin 9
 --> ⊢ ∫ (r : Space), (fun i x => t ^ 3 * a i (t ^ 2 • x)) i r * (fun i x => t ^ 3 * a i (t ^ 2 • x)) j r = if i = j then 1 else 0
 · rw [←h.2 i j,←I fun x=>a i x*a j x];congr 1;ext x;/-> x : Space  ⊢ … i x * … j x = t ^ 6 * (a i (t ^ 2 • x) * a j (t ^ 2 • x)) -/ ring
 --> i : Fin 9  ⊢ gradientEnergy ((fun i x => t ^ 3 * a i (t ^ 2 • x)) i) = t ^ 4 * gradientEnergy (a i)
 unfold gradientEnergy
 --> ⊢ ∫ (r : Space), ∑ k, (fderiv ℝ … r) (EuclideanSpace.single k 1) ^ 2 / 2 = t ^ 4 * ∫ (r : Space), ∑ k, (fderiv ℝ (a i) r) (EuclideanSpace.single k 1) ^ 2 / 2
 conv_rhs => rw [←I,←integral_const_mul]
 --> ⊢ … = ∫ (a_1 : Space), t ^ 4 * (t ^ 6 * ∑ k, (fderiv ℝ (a i) (t ^ 2 • a_1)) (EuclideanSpace.single k 1) ^ 2 / 2)
 congr 1;ext x
 --> x : Space
 --> ⊢ ∑ k, (fderiv ℝ … x) (EuclideanSpace.single k 1) ^ 2 / 2 = t ^ 4 * (t ^ 6 * ∑ k, (fderiv ℝ (a i) (t ^ 2 • x)) (EuclideanSpace.single k 1) ^ 2 / 2)
 have d:fderiv ℝ (fun x=>t^3*a i (t^2•x)) x=_:=((((orb h i).d.differentiable (by simp) (t^2•x)).hasFDerivAt.comp x ((hasFDerivAt_id (𝕜:=ℝ) x).const_smul (t^2))).const_mul (t^3)).fderiv
 --> d : fderiv ℝ (fun x => t ^ 3 * a i (t ^ 2 • x)) x = t ^ 3 • fderiv ℝ (a i) (t ^ 2 • x) ∘SL (t ^ 2 • ContinuousLinearMap.id ℝ Space)
 rw [d];simp [Fin.sum_univ_three];ring
theorem main : Facts → Claim (-1608.05) ∧ ¬Claim (17.4) := by
 intro _
 --> a✝ : Facts
 obtain ⟨a,h,t⟩:=small
 --> a : Fin 9 → Space → ℝ;  h : AreOrbitals a;  t : ∀ (i : Fin 9), gradientEnergy (a i) ≤ 1e-12
 unfold Claim quantity
 --> ⊢ -1608.05 ≤ sInf {E | ∃ α β, AreOrbitals α ∧ AreOrbitals β ∧ E = hartreeFock nuclei α β} ∧ ¬17.4 ≤ sInf {E | ∃ α β, AreOrbitals α ∧ AreOrbitals β ∧ E = hartreeFock nuclei α β}
 refine ⟨le_csInf ⟨_,a,a,h,h,rfl⟩ ?_,not_le.2 (lt_of_le_of_lt (csInf_le ⟨-1608.05,?_⟩ ⟨a,a,h,h,rfl⟩) (up h t))⟩
 --> ⊢ ∀ b ∈ {E | ∃ α β, AreOrbitals α ∧ AreOrbitals β ∧ E = hartreeFock nuclei α β}, -1608.05 ≤ b
 all_goals
  rintro _ ⟨a,b,h,k,rfl⟩
  exact low h k
```
